# Three negative kaons and one neon-20 nucleus: energy: bounds proved in Lean

## Problem

I want rigorous lower and upper bounds on the ground-state energy of three negative kaons and one neon-20 nucleus, in hartree. The Hamiltonian is the nonrelativistic Coulomb one for point charges, with no other interaction. All the particles move, and the Lean file below gives their masses in electron masses. Each negative kaon is a boson of spin 0.

## Result

The exact value is between -136381 and -121912. The bounds differ by 11% of the size of the lower one.

## The claim in Lean 4

```lean
import Mathlib

open MeasureTheory

abbrev Space := EuclideanSpace ℝ (Fin 3)

/-- `N` quantum particles: their masses, their potential energy, and a condition on their wave function. -/
structure Particles (N : ℕ) where
  mass : Fin N → ℝ
  potential : (Fin N → Space) → ℝ
  Allowed : ((Fin N → Space) → ℝ) → Prop

def Particles.IsState {N : ℕ} (S : Particles N) (ψ : (Fin N → Space) → ℝ) : Prop :=
  ContDiff ℝ (⊤ : ℕ∞) ψ ∧ HasCompactSupport ψ ∧ S.Allowed ψ ∧ ∫ x, ψ x ^ 2 = 1

noncomputable def kinetic {N : ℕ} (mass : Fin N → ℝ) (ψ : (Fin N → Space) → ℝ)
    (x : Fin N → Space) : ℝ :=
  ∑ i, ∑ k, fderiv ℝ ψ x (Pi.single i (EuclideanSpace.single k 1)) ^ 2 / (2 * mass i)

noncomputable def Particles.energy {N : ℕ} (S : Particles N) (ψ : (Fin N → Space) → ℝ) : ℝ :=
  ∫ x, (kinetic S.mass ψ x + S.potential x * ψ x ^ 2)

noncomputable def Particles.groundEnergy {N : ℕ} (S : Particles N) : ℝ :=
  sInf (S.energy '' {ψ | S.IsState ψ})

/-- The Pauli principle for electrons, of which the first `up` have spin up and the rest spin down. -/
def Pauli {N : ℕ} (up : ℕ) (ψ : (Fin N → Space) → ℝ) : Prop :=
  ∀ i j : Fin N, i ≠ j → (i.val < up ↔ j.val < up) → ∀ x, ψ (x ∘ Equiv.swap i j) = -ψ x

/-- The Coulomb energy of electrons at `x`, among nuclei given as (charge, position). -/
noncomputable def coulomb {N : ℕ} (nuclei : List (ℝ × Space)) (x : Fin N → Space) : ℝ :=
  ∑ i, ((∑ j ∈ Finset.Iio i, 1 / ‖x i - x j‖) - (nuclei.map fun n => n.1 / ‖x i - n.2‖).sum)

/-- The Coulomb repulsion of the nuclei, with each pair counted once. -/
noncomputable def nuclearRepulsion : List (ℝ × Space) → ℝ
  | [] => 0
  | n :: rest => (rest.map fun m => n.1 * m.1 / ‖n.2 - m.2‖).sum + nuclearRepulsion rest

/-- `N` electrons, `up` of them with spin up, among fixed nuclei. -/
noncomputable def molecule (N up : ℕ) (nuclei : List (ℝ × Space)) : Particles N where
  mass _ := 1
  potential x := coulomb nuclei x + nuclearRepulsion nuclei
  Allowed := Pauli up

/-- The same particles, with a further condition on their wave function. -/
def Particles.restrict {N : ℕ} (S : Particles N) (P : ((Fin N → Space) → ℝ) → Prop) : Particles N :=
  { S with Allowed := fun ψ => S.Allowed ψ ∧ P ψ }

/-- The same particles, with `V` added to their potential energy. -/
def Particles.perturb {N : ℕ} (S : Particles N) (V : (Fin N → Space) → ℝ) : Particles N :=
  { S with potential := fun x => S.potential x + V x }

/-- The energy levels, by the min-max principle. They are counted from 0, with multiplicity. -/
noncomputable def Particles.level {N : ℕ} (S : Particles N) (k : ℕ) : ℝ :=
  sInf {E | ∃ ψ : Fin (k + 1) → (Fin N → Space) → ℝ, ∀ c : Fin (k + 1) → ℝ, ∑ a, c a ^ 2 = 1 →
    S.IsState (∑ a, c a • ψ a) ∧ S.energy (∑ a, c a • ψ a) ≤ E}

noncomputable def mean {N : ℕ} (f ψ : (Fin N → Space) → ℝ) : ℝ :=
  ∫ x, f x * ψ x ^ 2

/-- The value of `A` in the ground state, or its least value if there are several: the lower limit of
`A ψ` as the energy of `ψ` tends to the lowest. -/
noncomputable def Particles.groundValue {N : ℕ} (S : Particles N) (A : ((Fin N → Space) → ℝ) → ℝ) : ℝ :=
  sSup {a | ∃ ε > 0, ∀ ψ, S.IsState ψ → S.energy ψ ≤ S.groundEnergy + ε → a ≤ A ψ}

/-- Moving point charges, among any fixed nuclei. Particles with the same label are identical and have
the same spin projection. They are bosons if that label is in `bosons`, and otherwise fermions. -/
noncomputable def moving (N : ℕ) (mass charge : Fin N → ℝ) (label : Fin N → ℕ) (bosons : List ℕ)
    (fixed : List (ℝ × Space)) : Particles N where
  mass := mass
  potential x := (∑ i, ((∑ j ∈ Finset.Iio i, charge i * charge j / ‖x i - x j‖) +
    (fixed.map fun n => charge i * n.1 / ‖x i - n.2‖).sum)) + nuclearRepulsion fixed
  Allowed ψ := ∀ i j, i ≠ j → label i = label j →
    ∀ x, ψ (x ∘ Equiv.swap i j) = if label i ∈ bosons then ψ x else -ψ x

noncomputable def particles : Particles 4 :=
  moving 4
    (mass := ![966.1, 966.1, 966.1, 36434])
    (charge := ![-1, -1, -1, 10])
    (label := ![0, 0, 0, 1])
    (bosons := [0]) (fixed := [])

noncomputable def quantity : ℝ :=
  particles.groundEnergy

def Claim (bound : ℝ) : Prop :=
  bound ≤ quantity
```

No numerical facts are assumed, so `Facts` below is just `True`.

## Proof

Comments that start with `-->` or `/->` are Lean's own output: what is new in the first goal and its hypotheses before the next tactic, apart from very long entries. In them, … is a subterm that hasn't changed since that goal or hypothesis was last shown.

```lean
set_option maxHeartbeats 1500000
noncomputable section
open Filter Topology
abbrev X := Fin 4 → Space
def ee (k : Fin 3) : Space := EuclideanSpace.single k 1
def rho (d : ℝ) (y : Space) := √(‖y‖^2+d)
lemma rp {d : ℝ} (h : 0<d) (y) : 0<rho d y := by unfold rho; positivity
lemma rs {d : ℝ} (h : 0<d) (y) : rho d y^2=‖y‖^2+d := Real.sq_sqrt (by positivity)
lemma rg {d : ℝ} (h : 0<d) (y) : ‖y‖≤rho d y := Real.le_sqrt_of_sq_le (by linarith)
lemma rc {d : ℝ} (h : 0<d) : ContDiff ℝ (⊤:ℕ∞) (rho d) :=
  ((contDiff_norm_sq ℝ).add contDiff_const).sqrt fun y => by positivity
lemma rd {d : ℝ} (h : 0<d) (y) : HasFDerivAt (rho d) ((rho d y)⁻¹ • innerSL ℝ y) y := by
  refine (((hasStrictFDerivAt_norm_sq y).hasFDerivAt.add_const d).sqrt (by positivity)).congr_fderiv ?_
  --> ⊢ (1 / (2 * √(‖y‖ ^ 2 + d))) • 2 • (innerSL ℝ) y = (rho d y)⁻¹ • (innerSL ℝ) y
  ext v; simp [rho]; /-> v : Space  ⊢ (√(‖y‖ ^ 2 + d))⁻¹ * 2⁻¹ * (2 * inner ℝ y v) = (√(‖y‖ ^ 2 + d))⁻¹ * inner ℝ y v -/ ring
lemma ns (y : Space) : ‖y‖^2=y 0^2+y 1^2+y 2^2 := by
  simp [EuclideanSpace.norm_sq_eq,Fin.sum_univ_three]
def ep (n : ℕ) : ℝ := 1/(n+1)
lemma epp (n) : 0<ep n := by unfold ep; positivity
lemma ept : Tendsto ep atTop (𝓝 0) := tendsto_one_div_add_atTop_nhds_zero_nat
lemma rt (y) : Tendsto (fun n => rho (ep n) y) atTop (𝓝 ‖y‖) := by
  have h := (ept.const_add (‖y‖^(2:ℕ))).sqrt
  rw [add_zero,Real.sqrt_sq (norm_nonneg y)] at h
  exact h
section
variable {E : Type} [NormedAddCommGroup E] [NormedSpace ℝ E]
structure T (u : E → ℝ) : Prop where
  s : ContDiff ℝ (⊤:ℕ∞) u
  k : HasCompactSupport u
variable {u : E → ℝ}
lemma T.d (h : T u) (x) : HasFDerivAt u (fderiv ℝ u x) x := (h.s.differentiable (by simp) x).hasFDerivAt
lemma dc (h : ContDiff ℝ (⊤:ℕ∞) u) (v) : Continuous fun x => fderiv ℝ u x v :=
  (h.continuous_fderiv (by simp)).clm_apply continuous_const
variable [MeasureSpace E] [BorelSpace E] [FiniteDimensional ℝ E] [(volume : Measure E).IsAddHaarMeasure]
lemma T.i (h : T u) {g : E → ℝ} (c : Continuous g) (z : ∀ x, u x=0 → fderiv ℝ u x=0 → g x=0) : Integrable g :=
  c.integrable_of_hasCompactSupport (HasCompactSupport.intro h.k fun x hx =>
    z x (image_eq_zero_of_notMem_tsupport hx) (fderiv_of_notMem_tsupport ℝ hx))
lemma T.w (h : T u) {g : E → ℝ} (c : Continuous g) : Integrable fun x => g x*u x^2 :=
  h.i (c.mul (h.s.continuous.pow 2)) (by intro x a b; /-> x : E;  a : u x = 0;  b : fderiv ℝ u x = 0  ⊢ g x * u x ^ 2 = 0 -/ simp [a])
lemma T.j (h : T u) (v) : Integrable fun x => fderiv ℝ u x v^2 :=
  h.i ((dc h.s v).pow 2) (by intro x a b; /-> x : E;  a : u x = 0;  b : fderiv ℝ u x = 0  ⊢ (fderiv ℝ u x) v ^ 2 = 0 -/ simp [b])
lemma T.l (h : T u) (v) : Integrable fun x => fderiv ℝ u x v :=
  h.i (dc h.s v) (by intro x a b; /-> x : E;  a : u x = 0;  b : fderiv ℝ u x = 0  ⊢ (fderiv ℝ u x) v = 0 -/ simp [b])
lemma T.z (h : T u) (v) : ∫ x, fderiv ℝ u x v=0 := by
  have := integral_mul_fderiv_eq_neg_fderiv_mul_of_integrable (μ:=volume) (f:=fun _ : E => (1:ℝ)) (g:=u) (v:=v)
    (by simp) (by simpa using h.l v) (by simpa using h.i h.s.continuous (fun _ a _ => a))
    (by intros; fun_prop) (by intros; /-> a✝ : x✝ ∈ tsupport fun x => 1  ⊢ DifferentiableAt ℝ u x✝ -/ exact (h.d _).differentiableAt)
  --> this : ∫ (x : E), 1 * (fderiv ℝ u x) v = -∫ (x : E), (fderiv ℝ (fun x => 1) x) v * u x
  simpa using this
lemma T.o (h : T u) (v) : ∫ x, u x*fderiv ℝ u x v=0 := by
  have := T.z (u:=u*u) ⟨h.s.mul h.s,h.k.mul_left⟩ v
  --> this : ∫ (x : E), (fderiv ℝ (u * u) x) v = 0
  simpa [fun x => ((h.d x).mul (h.d x)).fderiv,←two_mul,integral_const_mul] using this
lemma T.f (h : T u) {F : E → ℝ} (c : ContDiff ℝ (⊤:ℕ∞) F) (v) :
    ∫ x, (fderiv ℝ F x v-F x^2)*u x^2 ≤ ∫ x, fderiv ℝ u x v^2 := by
  have t : T (F*(u*u)) := ⟨c.mul (h.s.mul h.s),h.k.mul_left.mul_left⟩
  have e := integral_add (h.j v) (t.l v)
  --> e : ∫ (a : E), (fderiv ℝ u a) v ^ 2 + (fderiv ℝ (F * (u * u)) a) v = (∫ (a : E), (fderiv ℝ u a) v ^ 2) + ∫ (a : E), (fderiv ℝ (F * (u * u)) a) v
  rw [t.z,add_zero] at e
  --> e : ∫ (a : E), (fderiv ℝ u a) v ^ 2 + (fderiv ℝ (F * (u * u)) a) v = ∫ (a : E), (fderiv ℝ u a) v ^ 2
  rw [←e]
  --> ⊢ … ≤ ∫ (a : E), (fderiv ℝ u a) v ^ 2 + (fderiv ℝ (F * (u * u)) a) v
  refine integral_mono (h.w ((dc c v).sub (c.continuous.pow 2))) ((h.j v).add (t.l v)) fun x => ?_
  --> x : E  ⊢ ((fderiv ℝ F x) v - F x ^ 2) * u x ^ 2 ≤ (fderiv ℝ u x) v ^ 2 + (fderiv ℝ (F * (u * u)) x) v
  simp [((c.differentiable (by simp) x).hasFDerivAt.mul ((h.d x).mul (h.d x))).fderiv]
  --> ⊢ … ≤ (fderiv ℝ u x) v ^ 2 + (F x * (u x * (fderiv ℝ u x) v) + F x * (u x * (fderiv ℝ u x) v) + u x * u x * (fderiv ℝ F x) v)
  nlinarith [sq_nonneg (fderiv ℝ u x v+F x*u x)]
end
instance : (volume : Measure X).IsAddHaarMeasure := Measure.pi.isAddHaarMeasure _
def P (i j : Fin 4) : X →L[ℝ] Space := (ContinuousLinearMap.proj i : X →L[ℝ] Space)-ContinuousLinearMap.proj j
lemma nz {i j : Fin 4} (h : i≠j) : ∀ᵐ x : X, 0<‖x i-x j‖ := by
  have := Measure.addHaar_submodule volume (LinearMap.ker (P i j).toLinearMap) (by
    intro e
    have := Submodule.eq_top_iff'.1 e (Pi.single i (ee 0))
    simp [P,h.symm,ee] at this)
  refine measure_mono_null (fun x hx => ?_) this
  simpa [P] using hx
def dir (c : Fin 4 → ℝ) (k : Fin 3) : X := fun i => c i • ee k
def K (u : X → ℝ) (c : Fin 4 → ℝ) := ∑ k, ∫ x, fderiv ℝ u x (dir c k)^2
def C (u : X → ℝ) (i j : Fin 4) := ∫ x, ‖x i-x j‖⁻¹*u x^2
def W (a b r p s : ℝ) := 3*(a/p-b/s)-r^2*(a/p^3-b/s^3+(a/p-b/s)^2)
lemma raw {u : X → ℝ} (h : T u) (i j) (c : Fin 4 → ℝ) (hc : c i-c j=1) (a b : ℝ) {d e : ℝ} (hd : 0<d) (he : 0<e) :
    Integrable (fun x : X => W a b ‖x i-x j‖ (rho d (x i-x j)) (rho e (x i-x j))*u x^2) ∧
    ∫ x : X, W a b ‖x i-x j‖ (rho d (x i-x j)) (rho e (x i-x j))*u x^2 ≤ K u c := by
  let F (k : Fin 3) (x : X) := (a*(rho d (P i j x))⁻¹-b*(rho e (P i j x))⁻¹)*P i j x k
  have s (k) : ContDiff ℝ (⊤:ℕ∞) (F k) :=
    (((contDiff_const.mul ((rc hd).inv fun y => (rp hd y).ne')).sub (contDiff_const.mul ((rc he).inv fun y => (rp he y).ne'))).mul (EuclideanSpace.proj k : Space →L[ℝ] ℝ).contDiff).comp (P i j).contDiff
  have D (k x) : fderiv ℝ (F k) x (dir c k)=a/rho d (P i j x)-b/rho e (P i j x)-(P i j x k)^2*(a/rho d (P i j x)^3-b/rho e (P i j x)^3) := by
    have I {d : ℝ} (hd : 0<d) := (hasDerivAt_inv (rp hd (P i j x)).ne').comp_hasFDerivAt _ (rd hd (P i j x))
    --> I : ∀ {d : ℝ}, 0 < d → HasFDerivAt ((fun y => y⁻¹) ∘ rho d) (-(rho d ((P i j) x) ^ 2)⁻¹ • (rho d ((P i j) x))⁻¹ • (innerSL ℝ) ((P i j) x)) ((P i j) x)
    have q : HasFDerivAt (F k) _ x := ((((I hd).const_mul a).sub ((I he).const_mul b)).mul (EuclideanSpace.proj k : Space →L[ℝ] ℝ).hasFDerivAt).comp x (P i j).hasFDerivAt
    --> q : HasFDerivAt (F k) ((((fun y => a * ((fun y => y⁻¹) ∘ rho d) y) - fun y => b * ((fun y => y⁻¹) ∘ rho e) y) ((P i j) x) • EuclideanSpace.proj k + (EuclideanSpace.proj k) ((P i j) x) • (a • -(rho d ((P i j) x) ^ 2)⁻¹ • (rho d ((P i j) x))⁻¹ • (innerSL ℝ) ((P i j) x) - b • -(rho e ((P i j) x) ^ 2)⁻¹ • (rho e ((P i j) x))⁻¹ • (innerSL ℝ) ((P i j) x))) ∘SL P i j) x
    have p : P i j (dir c k)=ee k := by simp [P,dir,←sub_smul,hc]
    rw [q.fderiv,ContinuousLinearMap.comp_apply,p]
    --> ⊢ (((fun y => a * ((fun y => y⁻¹) ∘ rho d) y) - fun y => b * ((fun y => y⁻¹) ∘ rho e) y) ((P i j) x) • EuclideanSpace.proj k + (EuclideanSpace.proj k) ((P i j) x) • (a • -(rho d ((P i j) x) ^ 2)⁻¹ • (rho d ((P i j) x))⁻¹ • (innerSL ℝ) ((P i j) x) - b • -(rho e ((P i j) x) ^ 2)⁻¹ • (rho e ((P i j) x))⁻¹ • (innerSL ℝ) ((P i j) x))) (ee k) = …
    simp [ee,EuclideanSpace.inner_single_right]; /-> ⊢ a * (rho d ((P i j) x))⁻¹ - b * (rho e ((P i j) x))⁻¹ + (-(((P i j) x).ofLp k * (a * ((rho d ((P i j) x) ^ 2)⁻¹ * ((rho d ((P i j) x))⁻¹ * ((P i j) x).ofLp k)))) + ((P i j) x).ofLp k * (b * ((rho e ((P i j) x) ^ 2)⁻¹ * ((rho e ((P i j) x))⁻¹ * ((P i j) x).ofLp k)))) = … -/ ring
  have Q (x : X) : W a b ‖x i-x j‖ (rho d (x i-x j)) (rho e (x i-x j))*u x^2=∑ k, (fderiv ℝ (F k) x (dir c k)-F k x^2)*u x^2 := by
    rw [show x i-x j=P i j x from rfl]
    --> ⊢ W a b ‖(P i j) x‖ (rho d ((P i j) x)) (rho e ((P i j) x)) * u x ^ 2 = …
    simp only [D]; simp only [W,ns,F,Fin.sum_univ_three]; ring
  have I (k) : Integrable fun x => (fderiv ℝ (F k) x (dir c k)-F k x^2)*u x^2 := h.w ((dc (s k) _).sub ((s k).continuous.pow 2))
  simp only [Q]
  --> ⊢ Integrable (fun x => ∑ k, ((fderiv ℝ (F k) x) (dir c k) - F k x ^ 2) * u x ^ 2) volume ∧ ∫ (x : X), ∑ k, ((fderiv ℝ (F k) x) (dir c k) - F k x ^ 2) * u x ^ 2 ≤ K u c
  refine ⟨integrable_finset_sum _ fun k _ => I k,?_⟩
  --> ⊢ ∫ (x : X), ∑ k, ((fderiv ℝ (F k) x) (dir c k) - F k x ^ 2) * u x ^ 2 ≤ K u c
  rw [integral_finset_sum _ fun k _ => I k]
  --> ⊢ ∑ i, ∫ (a : X), ((fderiv ℝ (F i) a) (dir c i) - F i a ^ 2) * u a ^ 2 ≤ K u c
  exact Finset.sum_le_sum fun k _ => h.f (s k) _
lemma fatou {f : ℕ → X → ℝ} {g : X → ℝ} {B : ℝ} (i : ∀ n, Integrable (f n)) (p : ∀ n x, 0≤f n x)
    (b : ∀ n, ∫ x, f n x≤B) (t : ∀ᵐ x, Tendsto (f · x) atTop (𝓝 (g x))) : Integrable g ∧ ∫ x, g x≤B := …  -- left out, as it's much like another proof
def U (a b r p s : ℝ) := 2*a/p+2*a*b*(r/p)*(r/s)+b^2*(1-(r/s)^2)
lemma key {u : X → ℝ} (h : T u) (N : ∫ x, u x^2=1) (i j) (c : Fin 4 → ℝ) (hc : c i-c j=1) (a b D : ℝ) (ha : 0≤a) (hb : 0≤b) (hD : 0<D) :
    Integrable (fun x : X => U a b ‖x i-x j‖ ‖x i-x j‖ (rho (D^2) (x i-x j))*u x^2) ∧
    ∫ x : X, U a b ‖x i-x j‖ ‖x i-x j‖ (rho (D^2) (x i-x j))*u x^2 ≤ K u c+(a^2+b^2+3*(b/D)) := by
  have he := pow_pos hD 2
  --> he : 0 < D ^ 2
  have I (n) : Integrable fun x : X => U a b ‖x i-x j‖ (rho (ep n) (x i-x j)) (rho (D^2) (x i-x j))*u x^2 := by
    apply h.w
    --> ⊢ Continuous fun x => U a b ‖x i - x j‖ (rho (ep n) (x i - x j)) (rho (D ^ 2) (x i - x j))
    have := (rc he).continuous
    --> this : Continuous (rho (D ^ 2))
    have := (rc (epp n)).continuous
    --> this : Continuous (rho (ep n))
    unfold U
    --> ⊢ Continuous fun x => 2 * a / rho (ep n) (x i - x j) + 2 * a * b * (‖x i - x j‖ / rho (ep n) (x i - x j)) * (‖x i - x j‖ / rho (D ^ 2) (x i - x j)) + b ^ 2 * (1 - (‖x i - x j‖ / rho (D ^ 2) (x i - x j)) ^ 2)
    fun_prop (disch := intro x; first | exact (rp he _).ne' | exact (rp (epp n) _).ne')
  refine fatou I (fun n x => ?_) (fun n => ?_) ?_
  --> n : ℕ;  x : X  ⊢ 0 ≤ U a b ‖x i - x j‖ (rho (ep n) (x i - x j)) (rho (D ^ 2) (x i - x j)) * u x ^ 2
  · generalize x i-x j=y
    --> y : Space  ⊢ 0 ≤ U a b ‖y‖ (rho (ep n) y) (rho (D ^ 2) y) * u x ^ 2
    have p := rp he y
    --> p : 0 < rho (D ^ 2) y
    have := rp (epp n) y
    --> this : 0 < rho (ep n) y
    have : 0≤1-(‖y‖/rho (D^2) y)^2 := sub_nonneg.2 (pow_le_one₀ (by positivity) ((div_le_one p).2 (rg he y)))
    unfold U; /-> ⊢ 0 ≤ (2 * a / rho (ep n) y + 2 * a * b * (‖y‖ / rho (ep n) y) * (‖y‖ / rho (D ^ 2) y) + b ^ 2 * (1 - (‖y‖ / rho (D ^ 2) y) ^ 2)) * u x ^ 2 -/ positivity
  --> n : ℕ
  --> ⊢ ∫ (x : X), U a b ‖x i - x j‖ (rho (ep n) (x i - x j)) (rho (D ^ 2) (x i - x j)) * u x ^ 2 ≤ …
  · obtain ⟨A,B⟩ := raw h i j c hc a b (epp n) he
    --> A : Integrable (fun x => W a b ‖x i - x j‖ (rho (ep n) (x i - x j)) (rho (D ^ 2) (x i - x j)) * u x ^ 2) volume
    --> B : ∫ (x : X), W a b ‖x i - x j‖ (rho (ep n) (x i - x j)) (rho (D ^ 2) (x i - x j)) * u x ^ 2 ≤ K u c
    have J := h.w (continuous_const (y:=a^2+b^2+3*(b/D)))
    --> J : Integrable (fun x => (a ^ 2 + b ^ 2 + 3 * (b / D)) * u x ^ 2) volume
    refine (integral_mono (I n) (A.add J) fun x => ?_).trans ?_
    --> x : X
    --> ⊢ … ≤ ((fun x => W a b ‖x i - x j‖ (rho (ep n) (x i - x j)) (rho (D ^ 2) (x i - x j)) * u x ^ 2) + fun x => (a ^ 2 + b ^ 2 + 3 * (b / D)) * u x ^ 2) x
    · simp only [Pi.add_apply,←add_mul]
      --> ⊢ … ≤ (… + (a ^ 2 + b ^ 2 + 3 * (b / D))) * u x ^ 2
      refine mul_le_mul_of_nonneg_right ?_ (sq_nonneg _)
      --> ⊢ … ≤ … + (a ^ 2 + b ^ 2 + 3 * (b / D))
      generalize x i-x j=y
      --> y : Space
      --> ⊢ U a b ‖y‖ (rho (ep n) y) (rho (D ^ 2) y) ≤ W a b ‖y‖ (rho (ep n) y) (rho (D ^ 2) y) + (a ^ 2 + b ^ 2 + 3 * (b / D))
      have p := rp (epp n) y
      --> p : 0 < rho (ep n) y
      have := rp he y
      --> this : 0 < rho (D ^ 2) y
      have z : 0≤1-(‖y‖/rho (ep n) y)^2 := sub_nonneg.2 (pow_le_one₀ (by positivity) ((div_le_one p).2 (rg (epp n) y)))
      have z1 : 0≤(a/rho (ep n) y+a^2)*(1-(‖y‖/rho (ep n) y)^2)+‖y‖^2*b/rho (D^2) y^3 := by positivity
      have z2 : b/rho (D^2) y≤b/D := div_le_div_of_nonneg_left hb hD (Real.le_sqrt_of_sq_le (by nlinarith))
      unfold U W; /-> ⊢ 2 * a / rho (ep n) y + 2 * a * b * (‖y‖ / rho (ep n) y) * (‖y‖ / rho (D ^ 2) y) + b ^ 2 * (1 - (‖y‖ / rho (D ^ 2) y) ^ 2) ≤ 3 * (a / rho (ep n) y - b / rho (D ^ 2) y) - ‖y‖ ^ 2 * (a / rho (ep n) y ^ 3 - b / rho (D ^ 2) y ^ 3 + (a / rho (ep n) y - b / rho (D ^ 2) y) ^ 2) + (a ^ 2 + b ^ 2 + 3 * (b / D)) -/ linear_combination z1+3*z2
    --> ⊢ ∫ (x : X), ((fun x => W a b ‖x i - x j‖ (rho (ep n) (x i - x j)) (rho (D ^ 2) (x i - x j)) * u x ^ 2) + fun x => (a ^ 2 + b ^ 2 + 3 * (b / D)) * u x ^ 2) x ≤ …
    · rw [integral_add' A J,integral_const_mul,N]; /-> ⊢ (∫ (a_1 : X), W a b ‖a_1 i - a_1 j‖ (rho (ep n) (a_1 i - a_1 j)) (rho (D ^ 2) (a_1 i - a_1 j)) * u a_1 ^ 2) + (a ^ 2 + b ^ 2 + 3 * (b / D)) * 1 ≤ … -/ linarith
  --> ⊢ ∀ᵐ (x : X), Tendsto (fun x_1 => U a b ‖x i - x j‖ (rho (ep x_1) (x i - x j)) (rho (D ^ 2) (x i - x j)) * u x ^ 2) atTop (𝓝 (… * u x ^ 2))
  · filter_upwards [nz (i:=i) (j:=j) (by rintro rfl; simp at hc)] with x hx
    --> x : X;  hx : 0 < ‖x i - x j‖
    have t (z : ℝ) := (tendsto_const_nhds (x:=z)).div (rt (x i-x j)) hx.ne'
    --> t : ∀ (z : ℝ), Tendsto ((fun x => z) / fun n => rho (ep n) (x i - x j)) atTop (𝓝 (z / ‖x i - x j‖))
    exact (((t _).add (((t _).const_mul _).mul_const _)).add_const _).mul_const _
lemma cou {u : X → ℝ} (h : T u) (N : ∫ x, u x^2=1) (i j) (c : Fin 4 → ℝ) (hc : c i-c j=1) :
    Integrable (fun x : X => ‖x i-x j‖⁻¹*u x^2) ∧ 2*(6184*C u i j)≤K u c+6184^2 := by
  have := key h N i j c hc 6184 0 1 (by simp) le_rfl one_pos
  --> this : Integrable (fun x => U 6184 0 ‖x i - x j‖ ‖x i - x j‖ (rho (1 ^ 2) (x i - x j)) * u x ^ 2) volume ∧ ∫ (x : X), U 6184 0 ‖x i - x j‖ ‖x i - x j‖ (rho (1 ^ 2) (x i - x j)) * u x ^ 2 ≤ K u c + (6184 ^ 2 + 0 ^ 2 + 3 * (0 / 1))
  simpa [U,C,div_eq_mul_inv,mul_assoc,integral_const_mul,integrable_const_mul_iff] using this
lemma ci {u : X → ℝ} (h : T u) (N : ∫ x, u x^2=1) (i j : Fin 4) (n : j≠i) : Integrable (fun x : X => ‖x i-x j‖⁻¹*u x^2) :=
  (cou h N i j (Pi.single i 1) (by simp [n])).1
lemma en {u : X → ℝ} (h : T u) (N : ∫ x, u x^2=1) : particles.energy u=
    (K u (Pi.single 0 1)+K u (Pi.single 1 1)+K u (Pi.single 2 1))/1932.2+K u (Pi.single 3 1)/72868
    +C u 1 0+C u 2 0+C u 2 1-10*(C u 0 3+C u 1 3+C u 2 3) := by
  have d (i k) : (Pi.single i (EuclideanSpace.single k 1) : X)=dir (Pi.single i 1) k := by
    funext j; /-> j : Fin 4  ⊢ Pi.single i (EuclideanSpace.single k 1) j = dir (Pi.single i 1) k j -/ by_cases e : j=i <;> simp [dir,ee,e]
  have p (x : X) : particles.potential x*u x^2=‖x 1-x 0‖⁻¹*u x^2+‖x 2-x 0‖⁻¹*u x^2+‖x 2-x 1‖⁻¹*u x^2+(-10)*(‖x 0-x 3‖⁻¹*u x^2+‖x 1-x 3‖⁻¹*u x^2+‖x 2-x 3‖⁻¹*u x^2) := by
    simp [particles,moving,nuclearRepulsion,Fin.sum_univ_four,show Finset.Iio (0:Fin 4)=∅ by decide,show Finset.Iio (1:Fin 4)={0} by decide,show Finset.Iio (2:Fin 4)={0,1} by decide,show Finset.Iio (3:Fin 4)={0,1,2} by decide,norm_sub_rev (x 3)]
    --> ⊢ (‖x 1 - x 0‖⁻¹ + (‖x 2 - x 0‖⁻¹ + ‖x 2 - x 1‖⁻¹) + (-10 / ‖x 0 - x 3‖ + (-10 / ‖x 1 - x 3‖ + -10 / ‖x 2 - x 3‖))) * u x ^ 2 = … + -(10 * …)
    ring
  simp only [Particles.energy,p,kinetic,d,K,C,Fin.sum_univ_four,Fin.sum_univ_three]
  repeat' first | rw [integral_add] | rw [integral_const_mul]
  · simp [integral_div,particles,moving]; ring
  --> ⊢ Integrable (fun a => ‖a 0 - a 3‖⁻¹ * u a ^ 2) volume
  all_goals repeat' first | with_reducible apply Integrable.fun_add | with_reducible apply ci h N | with_reducible apply h.j | with_reducible apply Integrable.div_const | with_reducible apply Integrable.const_mul | decide
def w (r : ℝ) := max (2995-2995^2*r) (-2995)
lemma pair (x y z : Space) (h : 0<‖x-y‖) : w ‖x-z‖+w ‖y-z‖≤‖x-y‖⁻¹ := by
  have t := norm_sub_le (x-z) (y-z)
  --> t : ‖x - z - (y - z)‖ ≤ ‖x - z‖ + ‖y - z‖
  rw [sub_sub_sub_cancel_right] at t
  --> t : ‖x - y‖ ≤ ‖x - z‖ + ‖y - z‖
  have : 2*2995-2995^2*‖x-y‖≤‖x-y‖⁻¹ := by
    rw [←one_div,le_div_iff₀ h]; /-> ⊢ (2 * 2995 - 2995 ^ 2 * ‖x - y‖) * ‖x - y‖ ≤ 1 -/ nlinarith [sq_nonneg (2995*‖x-y‖-1)]
  simp only [w,max_def]
  --> ⊢ ((if 2995 - 2995 ^ 2 * ‖x - z‖ ≤ -2995 then -2995 else 2995 - 2995 ^ 2 * ‖x - z‖) + if 2995 - 2995 ^ 2 * ‖y - z‖ ≤ -2995 then -2995 else 2995 - 2995 ^ 2 * ‖y - z‖) ≤ ‖x - y‖⁻¹
  split_ifs <;> linarith [inv_pos.2 h,norm_nonneg (x-z),norm_nonneg (y-z)]
lemma one (y : Space) (h : 0<‖y‖) : 19322*‖y‖⁻¹+(4193^2+1932.2*5990)≤U 9661 4193 ‖y‖ ‖y‖ (rho (0.00207^2) y)+3864.4*w ‖y‖ := by
  have d : (0:ℝ)<0.00207^2 := by norm_num
  have p := rp d y
  --> p : 0 < rho (207e-5 ^ 2) y
  have q := rs d y
  --> q : rho (207e-5 ^ 2) y ^ 2 = ‖y‖ ^ 2 + 207e-5 ^ 2
  have z1 := (div_le_one p).2 (rg d y)
  --> z1 : ‖y‖ / rho (207e-5 ^ 2) y ≤ 1
  have z0 := div_pos h p
  --> z0 : 0 < ‖y‖ / rho (207e-5 ^ 2) y
  have e := div_mul_cancel₀ ‖y‖ p.ne'
  --> e : ‖y‖ / rho (207e-5 ^ 2) y * rho (207e-5 ^ 2) y = ‖y‖
  rw [U,div_self h.ne',div_eq_mul_inv (2*9661)]
  --> ⊢ … ≤ 2 * 9661 * ‖y‖⁻¹ + 2 * 9661 * 4193 * 1 * (‖y‖ / rho (207e-5 ^ 2) y) + 4193 ^ 2 * (1 - (‖y‖ / rho (207e-5 ^ 2) y) ^ 2) + 3864.4 * w ‖y‖
  generalize rho _ y=s at *
  --> s : ℝ;  p : 0 < s;  q : s ^ 2 = ‖y‖ ^ 2 + 207e-5 ^ 2;  z1 : ‖y‖ / s ≤ 1;  z0 : 0 < ‖y‖ / s
  --> e : ‖y‖ / s * s = ‖y‖
  --> ⊢ … ≤ 2 * 9661 * ‖y‖⁻¹ + 2 * 9661 * 4193 * 1 * (‖y‖ / s) + 4193 ^ 2 * (1 - (‖y‖ / s) ^ 2) + 3864.4 * w ‖y‖
  generalize ‖y‖=r at *
  --> r : ℝ;  h : 0 < r;  q : s ^ 2 = r ^ 2 + 207e-5 ^ 2;  z1 : r / s ≤ 1;  z0 : 0 < r / s
  --> e : r / s * s = r
  --> ⊢ 19322 * r⁻¹ + (4193 ^ 2 + 1932.2 * 5990) ≤ 2 * 9661 * r⁻¹ + 2 * 9661 * 4193 * 1 * (r / s) + 4193 ^ 2 * (1 - (r / s) ^ 2) + 3864.4 * w r
  generalize r/s=z at *
  --> z : ℝ;  z1 : z ≤ 1;  z0 : 0 < z;  e : z * s = r
  --> ⊢ … ≤ 2 * 9661 * r⁻¹ + 2 * 9661 * 4193 * 1 * z + 4193 ^ 2 * (1 - z ^ 2) + 3864.4 * w r
  have a : 2995-2995^2*r≤w r := le_max_left _ _
  have b : -2995≤w r := le_max_right _ _
  rcases le_total z 0.31 with l|l
  --> l : z ≤ 0.31
  · have : r≤0.31*s := by nlinarith
    have := pow_le_pow_left₀ h.le this 2
    --> this : r ^ 2 ≤ (0.31 * s) ^ 2
    have : s≤0.0021775 := by nlinarith
    have : r≤0.0021775*z := by nlinarith
    nlinarith [mul_le_mul_of_nonneg_left l z0.le]
  --> l : 0.31 ≤ z
  · nlinarith [mul_nonneg (sub_nonneg.2 l) (sub_nonneg.2 z1)]
lemma low {u} (s : particles.IsState u) : -136381≤particles.energy u := by
  have h : T u := ⟨s.1,s.2.1⟩
  have N := s.2.2.2
  --> N : ∫ (x : Fin 4 → Space), u x ^ 2 = 1
  have k (i : Fin 4) (n : 3≠i) := key h N i 3 (Pi.single i 1) (by simp [n]) 9661 4193 0.00207 (by simp) (by simp) (by norm_num)
  --> k : ∀ (i : Fin 4), 3 ≠ i → Integrable (fun x => U 9661 4193 ‖x i - x 3‖ ‖x i - x 3‖ (rho (207e-5 ^ 2) (x i - x 3)) * u x ^ 2) volume ∧ ∫ (x : X), U 9661 4193 ‖x i - x 3‖ ‖x i - x 3‖ (rho (207e-5 ^ 2) (x i - x 3)) * u x ^ 2 ≤ K u (Pi.single i 1) + (9661 ^ 2 + 4193 ^ 2 + 3 * (4193 / 207e-5))
  have I (i : Fin 4) : Integrable fun x : X => w ‖x i-x 3‖*u x^2 := h.w (by unfold w; /-> i : Fin 4  ⊢ Continuous fun x => max (2995 - 2995 ^ 2 * ‖x i - x 3‖) (-2995) -/ fun_prop)
  have A (i j : Fin 4) (n : j≠i) : (∫ x : X, w ‖x i-x 3‖*u x^2)+(∫ x : X, w ‖x j-x 3‖*u x^2)≤C u i j := by
    rw [←integral_add (I i) (I j)]
    --> ⊢ ∫ (a : X), w ‖a i - a 3‖ * u a ^ 2 + w ‖a j - a 3‖ * u a ^ 2 ≤ C u i j
    refine integral_mono_ae ((I i).add (I j)) (ci h N i j n) ?_
    --> ⊢ (fun a => w ‖a i - a 3‖ * u a ^ 2 + w ‖a j - a 3‖ * u a ^ 2) ≤ᵐ[volume] fun x => ‖x i - x j‖⁻¹ * u x ^ 2
    filter_upwards [nz n.symm] with x hx
    --> x : X;  hx : 0 < ‖x i - x j‖
    --> ⊢ w ‖x i - x 3‖ * u x ^ 2 + w ‖x j - x 3‖ * u x ^ 2 ≤ ‖x i - x j‖⁻¹ * u x ^ 2
    linear_combination u x^2*pair _ _ (x 3) hx
  have B (i : Fin 4) (n : 3≠i) : 19322*C u i 3-87838000≤K u (Pi.single i 1)+3864.4*∫ x : X, w ‖x i-x 3‖*u x^2 := by
    have a := (ci h N i 3 n).const_mul 19322
    --> a : Integrable (fun x => 19322 * (‖x i - x 3‖⁻¹ * u x ^ 2)) volume
    have b := h.w (continuous_const (y:=4193^2+1932.2*5990))
    --> b : Integrable (fun x => (4193 ^ 2 + 1932.2 * 5990) * u x ^ 2) volume
    have c := (I i).const_mul 3864.4
    --> c : Integrable (fun x => 3864.4 * (w ‖x i - x 3‖ * u x ^ 2)) volume
    obtain ⟨d,e⟩ := k i n
    --> d : Integrable (fun x => U 9661 4193 ‖x i - x 3‖ ‖x i - x 3‖ (rho (207e-5 ^ 2) (x i - x 3)) * u x ^ 2) volume
    --> e : ∫ (x : X), U 9661 4193 ‖x i - x 3‖ ‖x i - x 3‖ (rho (207e-5 ^ 2) (x i - x 3)) * u x ^ 2 ≤ K u (Pi.single i 1) + (9661 ^ 2 + 4193 ^ 2 + 3 * (4193 / 207e-5))
    have := integral_mono_ae (a.add b) (d.add c) (by
      --> ⊢ ((fun x => 19322 * (‖x i - x 3‖⁻¹ * u x ^ 2)) + fun x => (4193 ^ 2 + 1932.2 * 5990) * u x ^ 2) ≤ᵐ[volume] (fun x => U 9661 4193 ‖x i - x 3‖ ‖x i - x 3‖ (rho (207e-5 ^ 2) (x i - x 3)) * u x ^ 2) + fun x => 3864.4 * (w ‖x i - x 3‖ * u x ^ 2)
      filter_upwards [nz n.symm] with x hx
      --> x : X;  hx : 0 < ‖x i - x 3‖
      --> ⊢ ((fun x => 19322 * (‖x i - x 3‖⁻¹ * u x ^ 2)) + fun x => (4193 ^ 2 + 1932.2 * 5990) * u x ^ 2) x ≤ ((fun x => U 9661 4193 ‖x i - x 3‖ ‖x i - x 3‖ (rho (207e-5 ^ 2) (x i - x 3)) * u x ^ 2) + fun x => 3864.4 * (w ‖x i - x 3‖ * u x ^ 2)) x
      simp only [Pi.add_apply]
      --> ⊢ 19322 * (‖x i - x 3‖⁻¹ * u x ^ 2) + … ≤ … + 3864.4 * (w ‖x i - x 3‖ * u x ^ 2)
      linear_combination u x^2*one _ hx)
    --> this : ∫ (x : X), ((fun x => 19322 * (‖x i - x 3‖⁻¹ * u x ^ 2)) + fun x => (4193 ^ 2 + 1932.2 * 5990) * u x ^ 2) x ≤ ∫ (x : X), ((fun x => U 9661 4193 ‖x i - x 3‖ ‖x i - x 3‖ (rho (207e-5 ^ 2) (x i - x 3)) * u x ^ 2) + fun x => 3864.4 * (w ‖x i - x 3‖ * u x ^ 2)) x
    rw [integral_add' a b,integral_add' d c] at this
    --> this : (∫ (a : X), 19322 * (‖a i - a 3‖⁻¹ * u a ^ 2)) + ∫ (a : X), (4193 ^ 2 + 1932.2 * 5990) * u a ^ 2 ≤ (∫ (a : X), U 9661 4193 ‖a i - a 3‖ ‖a i - a 3‖ (rho (207e-5 ^ 2) (a i - a 3)) * u a ^ 2) + ∫ (a : X), 3864.4 * (w ‖a i - a 3‖ * u a ^ 2)
    simp only [integral_const_mul,N] at this
    --> this : (19322 * ∫ (a : X), ‖a i - a 3‖⁻¹ * u a ^ 2) + (4193 ^ 2 + 1932.2 * 5990) * 1 ≤ … + 3864.4 * ∫ (a : X), w ‖a i - a 3‖ * u a ^ 2
    have z : (4193/0.00207:ℝ)≤2025604 := by norm_num
    unfold C; /-> ⊢ (19322 * ∫ (x : X), ‖x i - x 3‖⁻¹ * u x ^ 2) - 87838000 ≤ … -/ linear_combination this+e+3*z
  rw [en h N]
  --> ⊢ -136381 ≤ (K u (Pi.single 0 1) + K u (Pi.single 1 1) + K u (Pi.single 2 1)) / 1932.2 + K u (Pi.single 3 1) / 72868 + C u 1 0 + C u 2 0 + C u 2 1 - 10 * (C u 0 3 + C u 1 3 + C u 2 3)
  have z : 0≤K u (Pi.single 3 1) := by unfold K; /-> ⊢ 0 ≤ ∑ k, ∫ (x : X), (fderiv ℝ u x) (dir (Pi.single 3 1) k) ^ 2 -/ positivity
  linear_combination z/72868+A 1 0 (by decide)+A 2 0 (by decide)+A 2 1 (by decide)+(5/9661)*(B 0 (by decide)+B 1 (by decide)+B 2 (by decide))

lemma sl {a : ℝ} (h : 0<a) : 0<(∫ y : Space, Real.exp (-a*‖y‖)^2) ∧
    ∫ y : Space, ‖y‖⁻¹*Real.exp (-a*‖y‖)^2=a*∫ y : Space, Real.exp (-a*‖y‖)^2 := by
  have e (r : ℝ) : Real.exp (-a*r)^2=Real.exp (-(2*a*r)) := by rw [sq,←Real.exp_add]; congr 1; /-> ⊢ -a * r + -a * r = -(2 * a * r) -/ ring
  have A := Real.integral_rpow_mul_exp_neg_mul_Ioi (a:=3) (r:=2*a) (by simp) (by positivity)
  --> A : ∫ (t : ℝ) in Set.Ioi 0, t ^ (3 - 1) * Real.exp (-(2 * a * t)) = (1 / (2 * a)) ^ 3 * Real.Gamma 3
  have B := Real.integral_rpow_mul_exp_neg_mul_Ioi (a:=2) (r:=2*a) (by simp) (by positivity)
  --> B : ∫ (t : ℝ) in Set.Ioi 0, t ^ (2 - 1) * Real.exp (-(2 * a * t)) = (1 / (2 * a)) ^ 2 * Real.Gamma 2
  norm_num at A B
  --> A : ∫ (t : ℝ) in Set.Ioi 0, t ^ 2 * Real.exp (-(2 * a * t)) = (a⁻¹ * (1 / 2)) ^ 3 * 2
  --> B : ∫ (t : ℝ) in Set.Ioi 0, t * Real.exp (-(2 * a * t)) = (a⁻¹ * (1 / 2)) ^ 2
  have q (r z : ℝ) : r^2*(r⁻¹*z)=r*z := by by_cases h : r=0; simp [h]; /-> h : ¬r = 0 -/ field_simp
  rw [integral_fun_norm_addHaar volume (fun r => Real.exp (-a*r)^2),integral_fun_norm_addHaar volume (fun r => r⁻¹*Real.exp (-a*r)^2)]
  have v : 0<volume.real (Metric.ball (0:Space) 1) := ENNReal.toReal_pos (Metric.measure_ball_pos _ _ one_pos).ne' measure_ball_lt_top.ne
  simp only [e,finrank_euclideanSpace_fin,smul_eq_mul,nsmul_eq_mul,Nat.reduceSub,q,A,B]
  --> ⊢ 0 < ↑3 * (volume.real (Metric.ball 0 1) * ((a⁻¹ * (1 / 2)) ^ 3 * 2)) ∧ ↑3 * (volume.real (Metric.ball 0 1) * (a⁻¹ * (1 / 2)) ^ 2) = a * (↑3 * (volume.real (Metric.ball 0 1) * ((a⁻¹ * (1 / 2)) ^ 3 * 2)))
  exact ⟨by positivity,by field_simp⟩
def k1 (f : Space → ℝ) := ∑ k, ∫ y, fderiv ℝ f y (ee k)^2
lemma orb (a : ℝ) (h : 0<a) : ∃ f : Space → ℝ, T f ∧ ∫ y, f y^2=1 ∧ k1 f≤a^2+1 ∧ a-1/1000≤∫ y, ‖y‖⁻¹*f y^2 := by
  let B : ContDiffBump (0:Space) := ⟨1,2,one_pos,one_lt_two⟩
  have tB : T B := ⟨B.contDiff,B.hasCompactSupport⟩
  obtain ⟨M,hM⟩ := (tB.k.fderiv ℝ).exists_bound_of_continuous (tB.s.continuous_fderiv (by simp))
  --> M : ℝ;  hM : ∀ (x : Space), ‖fderiv ℝ (↑B) x‖ ≤ M
  let f (n) (y : Space) := Real.exp (-a*rho (ep n) y)*B (ep n • y)
  have t (n) : T (f n) := ⟨(contDiff_const.mul (rc (epp n))).exp.mul (tB.s.comp (contDiff_const_smul _)),(tB.k.comp_smul (epp n).ne').mul_left⟩
  obtain ⟨p,q⟩ := sl h
  --> p : 0 < ∫ (y : Space), Real.exp (-a * ‖y‖) ^ 2
  --> q : ∫ (y : Space), ‖y‖⁻¹ * Real.exp (-a * ‖y‖) ^ 2 = a * ∫ (y : Space), Real.exp (-a * ‖y‖) ^ 2
  have I := Integrable.of_integral_ne_zero p.ne'
  --> I : Integrable (fun a_1 => Real.exp (-a * ‖a_1‖) ^ 2) volume
  have J := Integrable.of_integral_ne_zero (q.trans_ne (mul_pos h p).ne')
  --> J : Integrable (fun a_1 => ‖a_1‖⁻¹ * Real.exp (-a * ‖a_1‖) ^ 2) volume
  have ex (n y) : Real.exp (-a*rho (ep n) y)≤Real.exp (-a*‖y‖) := Real.exp_le_exp.2 (by nlinarith [rg (epp n) y])
  have L (g : Space → ℝ) (m : Measurable g) (p : ∀ y, 0≤g y) (i : Integrable fun y => g y*Real.exp (-a*‖y‖)^2) : Tendsto (fun n => ∫ y, g y*f n y^2) atTop (𝓝 (∫ y, g y*Real.exp (-a*‖y‖)^2)) := by
    refine tendsto_integral_of_dominated_convergence _ (fun n => (m.mul ((t n).s.continuous.pow 2).measurable).aestronglyMeasurable) i (fun n => .of_forall fun y => ?_) (.of_forall fun y => ?_)
    --> n : ℕ;  y : Space  ⊢ ‖g y * f n y ^ 2‖ ≤ g y * Real.exp (-a * ‖y‖) ^ 2
    · rw [Real.norm_of_nonneg (mul_nonneg (p y) (sq_nonneg _))]
      --> ⊢ g y * f n y ^ 2 ≤ g y * Real.exp (-a * ‖y‖) ^ 2
      exact mul_le_mul_of_nonneg_left (pow_le_pow_left₀ (mul_nonneg (Real.exp_nonneg _) B.nonneg) ((mul_le_of_le_one_right (Real.exp_nonneg _) B.le_one).trans (ex n y)) 2) (p y)
    --> y : Space  ⊢ Tendsto (fun n => g y * f n y ^ 2) atTop (𝓝 (g y * Real.exp (-a * ‖y‖) ^ 2))
    · have b : B 0=1 := B.one_of_mem_closedBall (by simp [B])
      simpa [b,f] using ((((rt y).const_mul (-a)).rexp.mul ((B.continuous.tendsto _).comp (ept.smul_const y))).pow 2).const_mul (g y)
  have A := L (fun _ => 1) measurable_const (by simp) (I.const_mul 1)
  --> A : Tendsto (fun n => ∫ (y : Space), 1 * f n y ^ 2) atTop (𝓝 (∫ (y : Space), 1 * Real.exp (-a * ‖y‖) ^ 2))
  simp only [one_mul] at A
  --> A : Tendsto (fun n => ∫ (y : Space), f n y ^ 2) atTop (𝓝 (∫ (y : Space), Real.exp (-a * ‖y‖) ^ 2))
  have V := L (fun y => ‖y‖⁻¹) (by fun_prop) (by simp) J
  --> V : Tendsto (fun n => ∫ (y : Space), ‖y‖⁻¹ * f n y ^ 2) atTop (𝓝 (∫ (y : Space), ‖y‖⁻¹ * Real.exp (-a * ‖y‖) ^ 2))
  have G (n) : k1 (f n)≤(M*ep n+a)^2*∫ y : Space, Real.exp (-a*‖y‖)^2 := by
    rw [k1,←integral_finset_sum _ fun k _ => (t n).j _,←integral_const_mul]
    --> ⊢ ∫ (a : Space), ∑ i, (fderiv ℝ (f n) a) (ee i) ^ 2 ≤ ∫ (a_1 : Space), (M * ep n + a) ^ 2 * Real.exp (-a * ‖a_1‖) ^ 2
    refine integral_mono (integrable_finset_sum _ fun k _ => (t n).j _) (I.const_mul _) fun y => ?_
    --> y : Space  ⊢ ∑ i, (fderiv ℝ (f n) y) (ee i) ^ 2 ≤ (M * ep n + a) ^ 2 * Real.exp (-a * ‖y‖) ^ 2
    have e := epp n
    --> e : 0 < ep n
    have r := rp e y
    --> r : 0 < rho (ep n) y
    have m := (norm_nonneg _).trans (hM 0)
    --> m : 0 ≤ M
    have d : HasFDerivAt (f n) (Real.exp (-a*rho (ep n) y) • (ep n • fderiv ℝ B (ep n • y)-(a*B (ep n • y)/rho (ep n) y) • innerSL ℝ y)) y := by
      refine (((rd e y).const_mul (-a)).exp.mul ((tB.d _).comp y ((hasFDerivAt_id y).const_smul (ep n)))).congr_fderiv ?_
      --> ⊢ Real.exp (-a * rho (ep n) y) • fderiv ℝ (↑B) ((ep n • id) y) ∘SL (ep n • ContinuousLinearMap.id ℝ Space) + (↑B ∘ (ep n • id)) y • Real.exp (-a * rho (ep n) y) • -a • (rho (ep n) y)⁻¹ • (innerSL ℝ) y = Real.exp (-a * rho (ep n) y) • …
      ext v; simp; /-> v : Space  ⊢ Real.exp (-(a * rho (ep n) y)) * (ep n * (fderiv ℝ (↑B) (ep n • y)) v) + -(↑B (ep n • y) * (Real.exp (-(a * rho (ep n) y)) * (a * ((rho (ep n) y)⁻¹ * inner ℝ y v)))) = Real.exp (-(a * rho (ep n) y)) * (ep n * (fderiv ℝ (↑B) (ep n • y)) v - a * ↑B (ep n • y) / rho (ep n) y * inner ℝ y v) -/ ring
    have z := (EuclideanSpace.basisFun (Fin 3) ℝ).norm_dual (fderiv ℝ (f n) y)
    --> z : ‖fderiv ℝ (f n) y‖ ^ 2 = ∑ i, (fderiv ℝ (f n) y) ((EuclideanSpace.basisFun (Fin 3) ℝ) i) ^ 2
    simp only [EuclideanSpace.basisFun_apply] at z
    --> z : ‖fderiv ℝ (f n) y‖ ^ 2 = ∑ x, (fderiv ℝ (f n) y) (EuclideanSpace.single x 1) ^ 2
    simp only [ee]
    --> ⊢ ∑ i, (fderiv ℝ (f n) y) (EuclideanSpace.single i 1) ^ 2 ≤ (M * ep n + a) ^ 2 * Real.exp (-a * ‖y‖) ^ 2
    rw [←z,←mul_pow,d.fderiv,norm_smul,Real.norm_of_nonneg (Real.exp_nonneg _),mul_comm]
    --> ⊢ (‖ep n • fderiv ℝ (↑B) (ep n • y) - (a * ↑B (ep n • y) / rho (ep n) y) • (innerSL ℝ) y‖ * Real.exp (-a * rho (ep n) y)) ^ 2 ≤ ((M * ep n + a) * Real.exp (-a * ‖y‖)) ^ 2
    refine pow_le_pow_left₀ (by positivity) (mul_le_mul ((norm_sub_le _ _).trans (add_le_add ?_ ?_)) (ex n y) (by positivity) (by positivity)) 2
    --> ⊢ ‖ep n • fderiv ℝ (↑B) (ep n • y)‖ ≤ M * ep n
    · rw [norm_smul,Real.norm_of_nonneg e.le]; /-> ⊢ ep n * ‖fderiv ℝ (↑B) (ep n • y)‖ ≤ M * ep n -/ nlinarith [hM (ep n • y)]
    --> ⊢ ‖(a * ↑B (ep n • y) / rho (ep n) y) • (innerSL ℝ) y‖ ≤ a
    · have : 0≤B (ep n • y) := B.nonneg
      rw [norm_smul,Real.norm_of_nonneg (by positivity),innerSL_apply_norm,div_mul_eq_mul_div,div_le_iff₀ r]
      --> ⊢ a * ↑B (ep n • y) * ‖y‖ ≤ a * rho (ep n) y
      exact mul_le_mul (mul_le_of_le_one_right h.le B.le_one) (rg e y) (norm_nonneg _) h.le
  have e1 := (V.div A p.ne').eventually_const_lt (u:=a-1/1000) (by rw [q,mul_div_cancel_right₀ _ p.ne']; /-> ⊢ a - 1 / 1000 < a -/ linarith)
  --> e1 : ∀ᶠ (a_1 : ℕ) in atTop, a - 1 / 1000 < ((fun n => ∫ (y : Space), ‖y‖⁻¹ * f n y ^ 2) / fun n => ∫ (y : Space), f n y ^ 2) a_1
  have e2 := (((((ept.const_mul M).add_const a).pow 2).mul_const (∫ y : Space, Real.exp (-a*‖y‖)^2)).div A p.ne').eventually_lt_const (u:=a^2+1) (by rw [mul_div_cancel_right₀ _ p.ne']; /-> ⊢ (M * 0 + a) ^ 2 < a ^ 2 + 1 -/ simp)
  --> e2 : ∀ᶠ (a_1 : ℕ) in atTop, ((fun x => (M * ep x + a) ^ 2 * ∫ (y : Space), Real.exp (-a * ‖y‖) ^ 2) / fun n => ∫ (y : Space), f n y ^ 2) a_1 < a ^ 2 + 1
  obtain ⟨n,x,y,z⟩ := ((A.eventually_const_lt p).and (e1.and e2)).exists
  --> n : ℕ;  x : 0 < ∫ (y : Space), f n y ^ 2
  --> y : a - 1 / 1000 < ((fun n => ∫ (y : Space), ‖y‖⁻¹ * f n y ^ 2) / fun n => ∫ (y : Space), f n y ^ 2) n
  --> z : ((fun x => (M * ep x + a) ^ 2 * ∫ (y : Space), Real.exp (-a * ‖y‖) ^ 2) / fun n => ∫ (y : Space), f n y ^ 2) n < a ^ 2 + 1
  obtain ⟨c,hc⟩ : ∃ c : ℝ, c^2=(∫ y, f n y^2)⁻¹ := ⟨_,Real.sq_sqrt (inv_pos.2 x).le⟩
  refine ⟨fun y => f n y*c,⟨(t n).s.mul contDiff_const,(t n).k.mul_right⟩,?_,?_,?_⟩
  --> ⊢ ∫ (y : Space), (fun y => f n y * c) y ^ 2 = 1
  · simp only [mul_pow _ c,integral_mul_const,hc]; /-> ⊢ (∫ (a : Space), f n a ^ 2) * (∫ (y : Space), f n y ^ 2)⁻¹ = 1 -/ exact mul_inv_cancel₀ x.ne'
  --> ⊢ (k1 fun y => f n y * c) ≤ a ^ 2 + 1
  · refine le_trans (le_of_eq ?_) ((div_le_div_of_nonneg_right (G n) x.le).trans z.le)
    --> ⊢ (k1 fun y => f n y * c) = k1 (f n) / ∫ (y : Space), f n y ^ 2
    simp [k1,fun y => (((t n).d y).mul_const c).fderiv,mul_pow c,integral_const_mul,hc,←Finset.mul_sum,div_eq_inv_mul]
  --> ⊢ a - 1 / 1000 ≤ ∫ (y : Space), ‖y‖⁻¹ * (fun y => f n y * c) y ^ 2
  · simp only [mul_pow _ c,←mul_assoc,integral_mul_const,hc]; /-> ⊢ a - 1 / 1000 ≤ (∫ (a : Space), ‖a‖⁻¹ * f n a ^ 2) * (∫ (y : Space), f n y ^ 2)⁻¹ -/ exact y.le
def pr (f : Fin 4 → Space → ℝ) (x : X) := ∏ i, f i (x i)
lemma ip (f) : ∫ x, pr f x=∏ i, ∫ y, f i y := integral_fintype_prod_volume_eq_prod f
lemma pt {f : Fin 4 → Space → ℝ} (t : ∀ i, T (f i)) : T (pr f) := by
  refine ⟨contDiff_prod fun i _ => (t i).s.comp (contDiff_apply ℝ Space i),HasCompactSupport.intro (isCompact_univ_pi fun i => (t i).k) fun x hx => ?_⟩
  --> x : X;  hx : x ∉ Set.univ.pi fun i => tsupport (f i)  ⊢ pr f x = 0
  obtain ⟨i,h⟩ := not_forall.1 (mt Set.mem_univ_pi.2 hx)
  --> i : Fin 4;  h : x i ∉ tsupport (f i)
  exact Finset.prod_eq_zero (Finset.mem_univ i) (image_eq_zero_of_notMem_tsupport h)
lemma pk {f : Fin 4 → Space → ℝ} (t : ∀ i, T (f i)) (N : ∀ i, ∫ y, f i y^2=1) (c) : K (pr f) c=∑ i, c i^2*k1 (f i) := by
  simp only [K,k1,Finset.mul_sum]
  --> ⊢ ∑ k, ∫ (x : X), (fderiv ℝ (pr f) x) (dir c k) ^ 2 = ∑ i, ∑ i_1, c i ^ 2 * ∫ (y : Space), (fderiv ℝ (f i) y) (ee i_1) ^ 2
  rw [Finset.sum_comm]
  --> ⊢ … = ∑ y, ∑ x, c x ^ 2 * ∫ (y_1 : Space), (fderiv ℝ (f x) y_1) (ee y) ^ 2
  refine Finset.sum_congr rfl fun k _ => ?_
  --> k : Fin 3;  x✝ : k ∈ Finset.univ
  --> ⊢ ∫ (x : X), (fderiv ℝ (pr f) x) (dir c k) ^ 2 = ∑ x, c x ^ 2 * ∫ (y : Space), (fderiv ℝ (f x) y) (ee k) ^ 2
  let g (i l : Fin 4) : Space → ℝ := if l=i then fun y => fderiv ℝ (f l) y (ee k) else f l
  have gc (i l) : Continuous (g i l) := by unfold g; split_ifs; /-> h✝ : l = i  ⊢ Continuous fun y => (fderiv ℝ (f l) y) (ee k) -/ exacts [dc (t l).s _,(t l).s.continuous]
  have D (x) : fderiv ℝ (pr f) x (dir c k)=∑ i, c i*pr (g i) x := by
    have d : HasFDerivAt (pr f) _ x := HasFDerivAt.finset_prod (u:=Finset.univ) fun i _ => ((t i).d (x i)).comp x (hasFDerivAt_apply (𝕜:=ℝ) i x)
    --> d : HasFDerivAt (pr f) (∑ i, (∏ j ∈ Finset.univ.erase i, f j (x j)) • fderiv ℝ (f i) (x i) ∘SL ContinuousLinearMap.proj i) x
    rw [d.fderiv,ContinuousLinearMap.sum_apply]
    --> ⊢ ∑ i, ((∏ j ∈ Finset.univ.erase i, f j (x j)) • fderiv ℝ (f i) (x i) ∘SL ContinuousLinearMap.proj i) (dir c k) = ∑ i, c i * pr (g i) x
    refine Finset.sum_congr rfl fun i _ => ?_
    --> i : Fin 4;  x✝ : i ∈ Finset.univ  ⊢ … = c i * pr (g i) x
    rw [←Finset.filter_ne',Finset.prod_filter]
    --> ⊢ ((∏ a, if a ≠ i then f a (x a) else 1) • …) (dir c k) = c i * pr (g i) x
    simp only [pr,Fin.prod_univ_four]
    --> ⊢ (((((if 0 ≠ i then f 0 (x 0) else 1) * if 1 ≠ i then f 1 (x 1) else 1) * if 2 ≠ i then f 2 (x 2) else 1) * if 3 ≠ i then f 3 (x 3) else 1) • …) (dir c k) = c i * (g i 0 (x 0) * g i 1 (x 1) * g i 2 (x 2) * g i 3 (x 3))
    fin_cases i <;> simp [g,dir] <;> ring
  have Q (x) : fderiv ℝ (pr f) x (dir c k)^2=∑ i, ∑ j, c i*c j*pr (fun l y => g i l y*g j l y) x := by
    simp only [D,pr,Finset.prod_mul_distrib,Fin.sum_univ_four]; ring
  have I (i j) : Integrable fun x => c i*c j*pr (fun l y => g i l y*g j l y) x :=
    (Integrable.fintype_prod (f:=fun l y => g i l y*g j l y) fun l => (t l).i ((gc i l).mul (gc j l)) (by intro x a b; unfold g; split_ifs <;> simp [a,b])).const_mul _
  have O (i j) : ∏ l, ∫ y, g i l y*g j l y=if i=j then ∫ y, fderiv ℝ (f i) y (ee k)^2 else 0 := by
    split_ifs with e
    --> e : i = j  ⊢ ∏ l, ∫ (y : Space), g i l y * g j l y = ∫ (y : Space), (fderiv ℝ (f i) y) (ee k) ^ 2
    · subst e
      --> ⊢ ∏ l, ∫ (y : Space), g i l y * g i l y = ∫ (y : Space), (fderiv ℝ (f i) y) (ee k) ^ 2
      rw [Finset.prod_eq_single i (by intro l _ n; simp [g,n,←sq,N]) (by simp)]; /-> ⊢ ∫ (y : Space), g i i y * g i i y = ∫ (y : Space), (fderiv ℝ (f i) y) (ee k) ^ 2 -/ simp [g,sq]
    --> e : ¬i = j  ⊢ ∏ l, ∫ (y : Space), g i l y * g j l y = 0
    · exact Finset.prod_eq_zero (Finset.mem_univ j) (by simpa [g,Ne.symm e] using (t j).o (ee k))
  simp only [Q]
  --> ⊢ ∫ (x : X), ∑ i, ∑ j, c i * c j * pr (fun l y => g i l y * g j l y) x = …
  rw [integral_finset_sum _ fun i _ => integrable_finset_sum _ fun j _ => I i j]
  --> ⊢ ∑ i, ∫ (a : X), ∑ i_1, c i * c i_1 * pr (fun l y => g i l y * g i_1 l y) a = …
  refine Finset.sum_congr rfl fun i _ => ?_
  --> i : Fin 4;  x✝ : i ∈ Finset.univ  ⊢ … = c i ^ 2 * ∫ (y : Space), (fderiv ℝ (f i) y) (ee k) ^ 2
  rw [integral_finset_sum _ fun j _ => I i j]
  --> ⊢ ∑ i_1, ∫ (a : X), … = …
  simp [integral_const_mul,ip,O,sq]
def sh0 : X →ₗ[ℝ] X where
  toFun x i := if i=3 then -x 3 else x i-x 3
  map_add' x y := by funext i; simp only [Pi.add_apply]; /-> i : Fin 4  ⊢ (if i = 3 then -(x 3 + y 3) else x i + y i - (x 3 + y 3)) = (if i = 3 then -x 3 else x i - x 3) + if i = 3 then -y 3 else y i - y 3 -/ split_ifs <;> abel
  map_smul' c x := by funext i; /-> i : Fin 4  ⊢ (if i = 3 then -(c • x) 3 else (c • x) i - (c • x) 3) = ((RingHom.id ℝ) c • fun i => if i = 3 then -x 3 else x i - x 3) i -/ simp [smul_sub]
lemma inv0 : Function.Involutive sh0 := by intro x; funext i; /-> x : X;  i : Fin 4  ⊢ sh0 (sh0 x) i = x i -/ by_cases h : i=3 <;> simp [sh0,h]
def sh : X ≃L[ℝ] X := (LinearEquiv.ofInvolutive sh0 inv0).toContinuousLinearEquiv
lemma sha (x i) : sh x i=if i=3 then -x 3 else x i-x 3 := rfl
lemma shi (g : X → ℝ) : ∫ x, g (sh x)=∫ x, g x := by
  have d : LinearMap.det sh0*LinearMap.det sh0=1 := by
    rw [←LinearMap.det_comp,show sh0.comp sh0=LinearMap.id from LinearMap.ext inv0,LinearMap.det_id]
  have m : MeasurePreserving sh volume volume := ⟨sh.continuous.measurable,by
    --> ⊢ Measure.map (⇑sh) volume = volume
    refine (Measure.map_linearMap_addHaar_eq_smul_addHaar volume (left_ne_zero_of_mul_eq_one d)).trans ?_
    --> ⊢ ENNReal.ofReal |(LinearMap.det sh0)⁻¹| • volume = volume
    rcases mul_self_eq_one_iff.1 d with e|e <;> simp [e]⟩
  exact m.integral_comp sh.toHomeomorph.measurableEmbedding g
lemma upp : ∃ u, particles.IsState u ∧ particles.energy u≤ -121912.1 := by
  obtain ⟨f,tf,nf,kf,vf⟩ := orb 8746 (by simp)
  --> f : Space → ℝ;  tf : T f;  nf : ∫ (y : Space), f y ^ 2 = 1;  kf : k1 f ≤ 8746 ^ 2 + 1
  --> vf : 8746 - 1 / 1000 ≤ ∫ (y : Space), ‖y‖⁻¹ * f y ^ 2
  obtain ⟨g,tg,ng,kg,-⟩ := orb 1 one_pos
  --> g : Space → ℝ;  tg : T g;  ng : ∫ (y : Space), g y ^ 2 = 1;  kg : k1 g ≤ 1 ^ 2 + 1
  let F := ![f,f,f,g]
  have t (i) : T (F i) := by fin_cases i <;> assumption
  have n (i) : ∫ y, F i y^2=1 := by fin_cases i; /-> ⊢ ∫ (y : Space), F ((fun i => i) ⟨0, ⋯⟩) y ^ 2 = 1 -/ exacts [nf,nf,nf,ng]
  let u := pr F ∘ sh
  have h : T u := ⟨(pt t).s.comp sh.contDiff,(pt t).k.comp_homeomorph sh.toHomeomorph⟩
  have N : ∫ x, u x^2=1 := by
    refine (shi fun x => pr F x^2).trans ?_
    --> ⊢ ∫ (x : X), pr F x ^ 2 = 1
    have := ip fun i y => F i y^2
    --> this : ∫ (x : X), pr (fun i y => F i y ^ 2) x = ∏ i, ∫ (y : Space), F i y ^ 2
    simp only [n,Finset.prod_const_one] at this
    --> this : ∫ (x : X), pr (fun i y => F i y ^ 2) x = 1
    simpa only [pr,Fin.prod_univ_four,mul_pow] using this
  have k (c) : K u c=((c 0-c 3)^2+(c 1-c 3)^2+(c 2-c 3)^2)*k1 f+c 3^2*k1 g := by
    have : K u c=K (pr F) fun i => if i=3 then -c 3 else c i-c 3 := by
      refine Finset.sum_congr rfl fun k _ => Eq.trans ?_ (shi _)
      --> k : Fin 3;  x✝ : k ∈ Finset.univ
      --> ⊢ ∫ (x : X), (fderiv ℝ u x) (dir c k) ^ 2 = ∫ (x : X), (fderiv ℝ (pr F) (sh x)) (dir (fun i => if i = 3 then -c 3 else c i - c 3) k) ^ 2
      have e : sh (dir c k)=dir (fun i => if i=3 then -c 3 else c i-c 3) k := by funext i; /-> i : Fin 4  ⊢ sh (dir c k) i = dir (fun i => if i = 3 then -c 3 else c i - c 3) k i -/ simp [sha,dir,sub_smul]
      simp [u,sh.comp_right_fderiv,e]
    rw [this,pk t n]; simp [Fin.sum_univ_four,F]; /-> ⊢ (c 0 - c 3) ^ 2 * k1 f + (c 1 - c 3) ^ 2 * k1 f + (c 2 - c 3) ^ 2 * k1 f = … -/ ring
  have v (i : Fin 4) (e : i≠3) : C u i 3=∫ y, ‖y‖⁻¹*f y^2 := by
    have : C u i 3=∫ x, pr (fun l y => (if l=i then ‖y‖⁻¹ else 1)*F l y^2) x := by
      refine Eq.trans ?_ (shi _)
      --> ⊢ C u i 3 = ∫ (x : X), pr (fun l y => (if l = i then ‖y‖⁻¹ else 1) * F l y ^ 2) (sh x)
      simp only [pr,Finset.prod_mul_distrib,Finset.prod_pow]
      --> ⊢ C u i 3 = ∫ (x : X), (∏ x_1, if x_1 = i then ‖sh x x_1‖⁻¹ else 1) * (∏ x_1, F x_1 (sh x x_1)) ^ 2
      simp [C,u,pr,sha,e]
    rw [this,ip,Finset.prod_eq_single i (by intro l _ e; simp [e,n]) (by simp)]
    --> ⊢ ∫ (y : Space), (if i = i then ‖y‖⁻¹ else 1) * F i y ^ 2 = ∫ (y : Space), ‖y‖⁻¹ * f y ^ 2
    fin_cases i <;> simp [F] at e ⊢
  refine ⟨u,⟨h.s,h.k,?_,N⟩,?_⟩
  --> ⊢ particles.Allowed u
  · intro i j a b x
    --> i j : Fin 4;  a : i ≠ j;  b : ![0, 0, 0, 1] i = ![0, 0, 0, 1] j;  x : Fin 4 → Space
    --> ⊢ u (x ∘ ⇑(Equiv.swap i j)) = if ![0, 0, 0, 1] i ∈ [0] then u x else -u x
    fin_cases i <;> fin_cases j <;> simp at a b <;>
      simp [u,pr,Fin.prod_univ_four,sha,F,Equiv.swap_apply_def,-mul_eq_mul_right_iff,-mul_eq_mul_left_iff] <;> ring
  --> ⊢ particles.energy u ≤ -121912.1
  have a := (cou h N 1 0 ![-1/2,1/2,0,0] (by simp; norm_num)).2
  --> a : 2 * (6184 * C u 1 0) ≤ K u ![-1 / 2, 1 / 2, 0, 0] + 6184 ^ 2
  have b := (cou h N 2 0 ![-1/2,0,1/2,0] (by simp; norm_num)).2
  --> b : 2 * (6184 * C u 2 0) ≤ K u ![-1 / 2, 0, 1 / 2, 0] + 6184 ^ 2
  have c := (cou h N 2 1 ![0,-1/2,1/2,0] (by simp; norm_num)).2
  --> c : 2 * (6184 * C u 2 1) ≤ K u ![0, -1 / 2, 1 / 2, 0] + 6184 ^ 2
  rw [en h N,v 0 (by decide),v 1 (by decide),v 2 (by decide)]
  --> ⊢ (K u (Pi.single 0 1) + K u (Pi.single 1 1) + K u (Pi.single 2 1)) / 1932.2 + K u (Pi.single 3 1) / 72868 + C u 1 0 + C u 2 0 + C u 2 1 - 10 * (((∫ (y : Space), ‖y‖⁻¹ * f y ^ 2) + ∫ (y : Space), ‖y‖⁻¹ * f y ^ 2) + ∫ (y : Space), ‖y‖⁻¹ * f y ^ 2) ≤ -121912.1
  simp [k] at a b c
  --> a : 2 * (6184 * C u 1 0) ≤ ((-1 / 2) ^ 2 + (2 ^ 2)⁻¹) * k1 f + 6184 ^ 2
  --> b : 2 * (6184 * C u 2 0) ≤ ((-1 / 2) ^ 2 + (2 ^ 2)⁻¹) * k1 f + 6184 ^ 2
  --> c : 2 * (6184 * C u 2 1) ≤ ((-1 / 2) ^ 2 + (2 ^ 2)⁻¹) * k1 f + 6184 ^ 2
  have e (i : Fin 4) : K u (Pi.single i 1)=if i=3 then 3*k1 f+k1 g else k1 f := by
    fin_cases i <;> simp [k] <;> norm_num
  rw [e,e,e,e,if_neg (by decide),if_neg (by decide),if_neg (by decide),if_pos rfl]
  --> ⊢ (k1 f + k1 f + k1 f) / 1932.2 + (3 * k1 f + k1 g) / 72868 + C u 1 0 + C u 2 0 + C u 2 1 - … ≤ -121912.1
  linear_combination (a+b+c)/12368+30*vf+kg/72868+(15/9661+3/72868+3/24736)*kf
theorem main : Facts → Claim (-136381) ∧ ¬Claim (-121912) := by
  intro _
  --> a✝ : Facts
  obtain ⟨u,s,e⟩ := upp
  --> u : (Fin 4 → Space) → ℝ;  s : particles.IsState u;  e : particles.energy u ≤ -121912.1
  have l : (-136381:ℝ) ∈ lowerBounds (particles.energy '' {u | particles.IsState u}) := by
    rintro _ ⟨v,h,rfl⟩; /-> v : (Fin 4 → Space) → ℝ;  h : v ∈ {u | particles.IsState u}  ⊢ -136381 ≤ particles.energy v -/ exact low h
  refine ⟨le_csInf ⟨_,u,s,rfl⟩ l,fun h => ?_⟩
  --> h : Claim (-121912)  ⊢ False
  have := (le_trans h (csInf_le ⟨_,l⟩ ⟨u,s,rfl⟩)).trans e
  --> this : -121912 ≤ -121912.1
  norm_num at this
end
```
